# Energy of the cluster He₂BH⁺: bounds proved in Lean

## Problem

I want rigorous lower and upper bounds on the ground-state energy of the cluster He₂BH⁺, in hartree. It has 9 electrons, whose total spin is free. The Hamiltonian is the nonrelativistic Coulomb one, with fixed point nuclei, and the energy includes their repulsion. The Lean file below gives their positions in bohr.

## Result

The exact value is between -49.6448 and -30.5397. The bounds differ by 38% of the size of the lower one.

## The claim in Lean 4

```lean
import Mathlib

open MeasureTheory

abbrev Space := EuclideanSpace ℝ (Fin 3)

/-- `N` quantum particles: their masses, their potential energy, and a condition on their wave function. -/
structure Particles (N : ℕ) where
  mass : Fin N → ℝ
  potential : (Fin N → Space) → ℝ
  Allowed : ((Fin N → Space) → ℝ) → Prop

def Particles.IsState {N : ℕ} (S : Particles N) (ψ : (Fin N → Space) → ℝ) : Prop :=
  ContDiff ℝ (⊤ : ℕ∞) ψ ∧ HasCompactSupport ψ ∧ S.Allowed ψ ∧ ∫ x, ψ x ^ 2 = 1

noncomputable def kinetic {N : ℕ} (mass : Fin N → ℝ) (ψ : (Fin N → Space) → ℝ)
    (x : Fin N → Space) : ℝ :=
  ∑ i, ∑ k, fderiv ℝ ψ x (Pi.single i (EuclideanSpace.single k 1)) ^ 2 / (2 * mass i)

noncomputable def Particles.energy {N : ℕ} (S : Particles N) (ψ : (Fin N → Space) → ℝ) : ℝ :=
  ∫ x, (kinetic S.mass ψ x + S.potential x * ψ x ^ 2)

noncomputable def Particles.groundEnergy {N : ℕ} (S : Particles N) : ℝ :=
  sInf (S.energy '' {ψ | S.IsState ψ})

/-- The Pauli principle for electrons, of which the first `up` have spin up and the rest spin down. -/
def Pauli {N : ℕ} (up : ℕ) (ψ : (Fin N → Space) → ℝ) : Prop :=
  ∀ i j : Fin N, i ≠ j → (i.val < up ↔ j.val < up) → ∀ x, ψ (x ∘ Equiv.swap i j) = -ψ x

/-- The Coulomb energy of electrons at `x`, among nuclei given as (charge, position). -/
noncomputable def coulomb {N : ℕ} (nuclei : List (ℝ × Space)) (x : Fin N → Space) : ℝ :=
  ∑ i, ((∑ j ∈ Finset.Iio i, 1 / ‖x i - x j‖) - (nuclei.map fun n => n.1 / ‖x i - n.2‖).sum)

/-- The Coulomb repulsion of the nuclei, with each pair counted once. -/
noncomputable def nuclearRepulsion : List (ℝ × Space) → ℝ
  | [] => 0
  | n :: rest => (rest.map fun m => n.1 * m.1 / ‖n.2 - m.2‖).sum + nuclearRepulsion rest

/-- `N` electrons, `up` of them with spin up, among fixed nuclei. -/
noncomputable def molecule (N up : ℕ) (nuclei : List (ℝ × Space)) : Particles N where
  mass _ := 1
  potential x := coulomb nuclei x + nuclearRepulsion nuclei
  Allowed := Pauli up

/-- The same particles, with a further condition on their wave function. -/
def Particles.restrict {N : ℕ} (S : Particles N) (P : ((Fin N → Space) → ℝ) → Prop) : Particles N :=
  { S with Allowed := fun ψ => S.Allowed ψ ∧ P ψ }

/-- The same particles, with `V` added to their potential energy. -/
def Particles.perturb {N : ℕ} (S : Particles N) (V : (Fin N → Space) → ℝ) : Particles N :=
  { S with potential := fun x => S.potential x + V x }

/-- The energy levels, by the min-max principle. They are counted from 0, with multiplicity. -/
noncomputable def Particles.level {N : ℕ} (S : Particles N) (k : ℕ) : ℝ :=
  sInf {E | ∃ ψ : Fin (k + 1) → (Fin N → Space) → ℝ, ∀ c : Fin (k + 1) → ℝ, ∑ a, c a ^ 2 = 1 →
    S.IsState (∑ a, c a • ψ a) ∧ S.energy (∑ a, c a • ψ a) ≤ E}

noncomputable def mean {N : ℕ} (f ψ : (Fin N → Space) → ℝ) : ℝ :=
  ∫ x, f x * ψ x ^ 2

/-- The value of `A` in the ground state, or its least value if there are several: the lower limit of
`A ψ` as the energy of `ψ` tends to the lowest. -/
noncomputable def Particles.groundValue {N : ℕ} (S : Particles N) (A : ((Fin N → Space) → ℝ) → ℝ) : ℝ :=
  sSup {a | ∃ ε > 0, ∀ ψ, S.IsState ψ → S.energy ψ ≤ S.groundEnergy + ε → a ≤ A ψ}

noncomputable def nuclei : List (ℝ × Space) :=
  [(5, !₂[0.412, -1.495, 0]), (1, !₂[-1.817, -2.013, 0]), (2, !₂[-0.061, 2.372, 2.634]),
   (2, !₂[-0.061, 2.372, -2.634])]

noncomputable def quantity : ℝ :=
  (molecule 9 5 nuclei).groundEnergy

def Claim (bound : ℝ) : Prop :=
  bound ≤ quantity
```

## Numerical facts

These assertions were checked in ball arithmetic. The proof assumes them, as the proposition `Facts` about exact real numbers, with their definitions in the namespace `Numerics`. A body of `...` stands for an array in the certificate.

```python
# Left out here: 91 repetitive lines, which define qm_gauss_derivative, qm_gauss_coefficient, qm_boys_down, qm_hermite_coulomb, qm_expansion, qm_product, qm_overlap, qm_slopes, qm_triple, qm_cell, qm_below_gaussian, qm_below_shell and more.

NR=sum(sum(ZZ(a)*ZZ(b)/sqrt(sum((XX(a,k)-XX(b,k))**2 for k in range(3))) for b in range(a)) for a in range(4))

def sof(m:Real,r:Real)->Real:
    return 2*m/sqrt(pi)*boys(0,m**2*r**2)
def ang(a:Real,c:Real,h:Real,t:Real)->Real:
    return a*t+c*((t-h)**3+h**3)
def cel(Z:Real,d:Real,R:Real,q:Real,z:Real,a:Real,c:Real,h:Real,l:Real,u:Real)->Real:
    return Z+u*((a+3*c*max(abs(R-u-h),abs(R-l-h))**2)**2/2+sin(ang(a,c,h,R-l))**2*(z**2/2+5/(d-u)))-sin(ang(a,c,h,R-u))**2*(z+3.125*l)-q*sof(0.57*l,1)
def QQ(a:Nat)->Real:
    return 0 if a==0 else 1.9788 if a==1 else 2.3997
assert all(cel(1,2.288,2.28,1.9788,1.409785,0.345583,0.058239,0.818428,2.28*real(i)/100000,2.28*real(i+1)/100000)<=0 for i in range(100000))
assert all(cel(2,4.702,2.63,2.3997,2.003619,0.415410,0.055984,0.671272,2.63*real(i)/100000,2.63*real(i+1)/100000)<=0 for i in range(100000))
assert 1<=1.9788*sof(0.57*2.28,1)
assert 2<=2.3997*sof(0.57*2.63,1)
assert -49.6448+46.875<=NR-9*(sof(0.57,0)/2)-sum(QQ(a)*sof(0.57,0 if a==b else sqrt(sum(abs(XX(a,k)-XX(b,k))**2 for k in range(3))))*QQ(b) for a in range(4) for b in range(4))/2

# Left out here: 31 repetitive lines, which define ex, ce, an, co, EE, PC, SS, TT, VV, GG, WW, UU and more.
```

The certificate's arrays, by value or by size: ex: 39; ce: 39 × 3; an: 39 × 3; co: 2 × 5 × 39.

## Proof

Comments that start with `-->` or `/->` are Lean's own output: what is new in the first goal and its hypotheses before the next tactic, apart from very long entries. In them, … is a subterm that hasn't changed since that goal or hypothesis was last shown.

```lean
-- Left out here: 1298 repetitive declarations (Config, unit, unitOf, …, nr_eq).
section
noncomputable def site (a:ℕ):Space := !₂[Numerics.XX a 0,Numerics.XX a 1,Numerics.XX a 2]
end

-- Module L
def L.Facts : Prop :=
  (∀ «i» : ℕ, «i» < (100000 : ℕ) → ((Numerics.«cel» (1 : ℝ) (2.288 : ℝ) (2.28 : ℝ) (1.9788 : ℝ) (1.409785 : ℝ) (0.345583 : ℝ) (0.058239 : ℝ) (0.818428 : ℝ) (((2.28 : ℝ) * ((Nat.cast «i» : ℝ))) / (100000 : ℝ)) (((2.28 : ℝ) * ((Nat.cast («i» + (1 : ℕ)) : ℝ))) / (100000 : ℝ))) ≤ … (the rest restates the numerics in Lean)
section
noncomputable section
open QM Numerics Finset
set_option maxHeartbeats 1500000
lemma sof_eq (m r):sof m r=softCoulomb m r:=(softCoulomb_eq_boys m r).symm
lemma sof_le {l r:ℝ} (h:l ≤ r):sof (0.57*l) 1 ≤ r*softCoulomb 0.57 r:=by
  rw [sof_eq]
  --> ⊢ softCoulomb (0.57 * l) 1 ≤ r * softCoulomb 0.57 r
  refine (softCoulomb_mono 1 (show 0.57*l ≤ 0.57*r by linarith)).trans_eq ?_
  --> ⊢ (fun x => softCoulomb x 1) (0.57 * r) = r * softCoulomb 0.57 r
  have:=intervalIntegral.smul_integral_comp_mul_right (a:=0) (b:=0.57) (fun t:ℝ=>Real.exp (-t^2)) r
  --> this : r • ∫ (x : ℝ) in 0..0.57, Real.exp (-(x * r) ^ 2) = ∫ (x : ℝ) in 0 * r..0.57 * r, Real.exp (-x ^ 2)
  simp only [smul_eq_mul,zero_mul,mul_pow] at this
  --> this : r * ∫ (x : ℝ) in 0..0.57, Real.exp (-(x ^ 2 * r ^ 2)) = ∫ (x : ℝ) in 0..0.57 * r, Real.exp (-x ^ 2)
  simp only [softCoulomb,one_pow,mul_one,neg_mul]
  rw [←this];/-> ⊢ 2 / √Real.pi * (r * ∫ (x : ℝ) in 0..0.57, Real.exp (-(x ^ 2 * r ^ 2))) = … -/ ring
def scr (Z q r:ℝ):=q*softCoulomb 0.57 r-Z/r
@[fun_prop] lemma w_soft (C:Space):Weight fun x:Space=>softCoulomb 0.57 ‖x-C‖:=
  (slow_softCoulomb _ (by fun_prop)).weight
@[fun_prop] lemma w_scr (Z q) (C:Space):Weight fun x:Space=>scr Z q ‖x-C‖:=by unfold scr;/-> ⊢ Weight fun x => q * softCoulomb 0.57 ‖x - C‖ - Z / ‖x - C‖ -/ fun_prop
lemma scr_pos {Z q R r:ℝ} (h:Z ≤ q*sof (0.57*R) 1) (hr:R ≤ r) (hq:0 ≤ q:=by norm_num) (hR:0<R:=by norm_num):0 ≤ scr Z q r:=by
  rw [scr,sub_nonneg,div_le_iff₀ (by linarith)]
  --> ⊢ Z ≤ q * softCoulomb 0.57 r * r
  nlinarith [sof_le hr]
def Good (Z d R q z a c h:ℝ):=∀r,0<r → r ≤ R → (a+3*c*(R-r-h)^2)^2/2+Real.sin (ang a c h (R-r))^2*(z^2/2+5/(d-r)-z/r-3.125) ≤ scr Z q r
lemma good {Z d R q z a c h:ℝ} (H:∀i:ℕ,i<100000 → cel Z d R q z a c h (R*i/100000) (R*(i+1:ℕ)/100000) ≤ 0)
    (P:0<R∧R<d∧0 ≤ q∧0 ≤ z∧0 ≤ a∧0 ≤ c∧ang a c h R ≤ 1.57):Good Z d R q z a c h:=by
  obtain ⟨hR,hd,hq,hz,ha,hc,hA⟩:=P
  --> hR : 0 < R;  hd : R < d;  hq : 0 ≤ q;  hz : 0 ≤ z;  ha : 0 ≤ a;  hc : 0 ≤ c;  hA : ang a c h R ≤ 1.57
  intro r r0 rR
  --> r : ℝ;  r0 : 0 < r;  rR : r ≤ R
  --> ⊢ (a + 3 * c * (R - r - h) ^ 2) ^ 2 / 2 + Real.sin (ang a c h (R - r)) ^ 2 * (z ^ 2 / 2 + 5 / (d - r) - z / r - 3.125) ≤ scr Z q r
  obtain ⟨i,hi,hl,hu⟩:=exists_mesh_cell (m:=100000) (x:=r) (fun i=>R*i/100000) (by omega) ⟨by simpa using r0.le,by simpa using rR⟩
  --> i : ℕ;  hi : i < 100000;  hl : R * ↑i / 100000 ≤ r;  hu : r ≤ R * ↑(i + 1) / 100000
  have K:=H i hi
  --> K : cel Z d R q z a c h (R * ↑i / 100000) (R * ↑(i + 1) / 100000) ≤ 0
  have l0:0 ≤ R*i/100000:=by positivity
  have uR:R*(i+1:ℕ)/100000 ≤ R:=by
    have:((i+1:ℕ):ℝ) ≤ 100000:=by exact_mod_cast hi
    nlinarith
  generalize R*i/100000=l at *
  --> l : ℝ;  hl : l ≤ r;  K : cel Z d R q z a c h l (R * ↑(i + 1) / 100000) ≤ 0;  l0 : 0 ≤ l
  generalize R*(i+1:ℕ)/100000=u at *
  --> u : ℝ;  hu : r ≤ u;  uR : u ≤ R;  K : cel Z d R q z a c h l u ≤ 0
  have mo {s t:ℝ} (e:s ≤ t):ang a c h s ≤ ang a c h t:=by
    have:(s-h)^3 ≤ (t-h)^3:=(Odd.strictMono_pow (by decide)).monotone (by linarith)
    unfold ang;/-> ⊢ a * s + c * ((s - h) ^ 3 + h ^ 3) ≤ a * t + c * ((t - h) ^ 3 + h ^ 3) -/ nlinarith only [this,e,ha,hc]
  have sm {s t:ℝ} (s0:0 ≤ s) (e:s ≤ t) (tR:t ≤ R):Real.sin (ang a c h s)^2 ≤ Real.sin (ang a c h t)^2:=by
    have:ang a c h 0=0:=by unfold ang;/-> ⊢ a * 0 + c * ((0 - h) ^ 3 + h ^ 3) = 0 -/ ring
    have:=mo s0
    --> this : ang a c h 0 ≤ ang a c h s
    have:=mo e
    --> this : ang a c h s ≤ ang a c h t
    have:=mo tR
    --> this : ang a c h t ≤ ang a c h R
    have:=Real.pi_gt_d2
    --> this : 3.14 < Real.pi
    exact pow_le_pow_left₀ (Real.sin_nonneg_of_nonneg_of_le_pi (by linarith) (by linarith)) (Real.sin_le_sin_of_le_of_le_pi_div_two (by linarith) (by linarith) (mo e)) 2
  have s1:=@sm (R-r) (R-l) (by linarith) (by linarith) (by linarith)
  --> s1 : Real.sin (ang a c h (R - r)) ^ 2 ≤ Real.sin (ang a c h (R - l)) ^ 2
  have s2:=@sm (R-u) (R-r) (by linarith) (by linarith) (by linarith)
  --> s2 : Real.sin (ang a c h (R - u)) ^ 2 ≤ Real.sin (ang a c h (R - r)) ^ 2
  have ab:(R-r-h)^2 ≤ (max |R-u-h| |R-l-h|)^2:=by
    rw [←sq_abs];/-> ⊢ |R - r - h| ^ 2 ≤ max |R - u - h| |R - l - h| ^ 2 -/ exact pow_le_pow_left₀ (abs_nonneg _) (abs_le_max_abs_abs (by linarith) (by linarith)) 2
  have du:0<d-u:=by linarith
  have dr:0<d-r:=by linarith
  have u0:0 ≤ u:=by linarith
  have S0:=sq_nonneg (Real.sin (ang a c h (R-r)))
  --> S0 : 0 ≤ Real.sin (ang a c h (R - r)) ^ 2
  have T0:=sq_nonneg (R-r-h)
  --> T0 : 0 ≤ (R - r - h) ^ 2
  generalize Real.sin (ang a c h (R-r))^2=S at *
  --> S : ℝ;  s1 : S ≤ Real.sin (ang a c h (R - l)) ^ 2;  s2 : Real.sin (ang a c h (R - u)) ^ 2 ≤ S
  --> S0 : 0 ≤ S
  --> ⊢ (a + 3 * c * (R - r - h) ^ 2) ^ 2 / 2 + S * (z ^ 2 / 2 + 5 / (d - r) - z / r - 3.125) ≤ scr Z q r
  generalize (R-r-h)^2=T at *
  --> T : ℝ;  ab : T ≤ max |R - u - h| |R - l - h| ^ 2;  T0 : 0 ≤ T
  --> ⊢ (a + 3 * c * T) ^ 2 / 2 + S * (z ^ 2 / 2 + 5 / (d - r) - z / r - 3.125) ≤ scr Z q r
  have so:=sof_le hl
  --> so : sof (0.57 * l) 1 ≤ r * softCoulomb 0.57 r
  have:Z+r*((a+3*c*T)^2/2+S*(z^2/2+5/(d-r)))-S*(z+3.125*r)-q*(r*softCoulomb 0.57 r) ≤ 0:=by
    refine le_trans ?_ K
    --> ⊢ … ≤ cel Z d R q z a c h l u
    unfold cel;/-> ⊢ … ≤ Z + u * ((a + 3 * c * max |R - u - h| |R - l - h| ^ 2) ^ 2 / 2 + Real.sin (ang a c h (R - l)) ^ 2 * (z ^ 2 / 2 + 5 / (d - u))) - Real.sin (ang a c h (R - u)) ^ 2 * (z + 3.125 * l) - q * sof (0.57 * l) 1 -/ gcongr
  apply le_of_mul_le_mul_left _ r0
  --> ⊢ r * ((a + 3 * c * T) ^ 2 / 2 + S * (z ^ 2 / 2 + 5 / (d - r) - z / r - 3.125)) ≤ r * scr Z q r
  have e:r*r⁻¹=1:=mul_inv_cancel₀ r0.ne'
  unfold scr
  --> ⊢ … ≤ r * (q * softCoulomb 0.57 r - Z / r)
  linear_combination this+(Z-S*z)*e
lemma fadd {V W u:Space → ℝ} (hV:Weight V) (hW:Weight W) (hu:Trial u):form₁ V u u=form₁ W u u+∫x,(V x-W x)*u x^2:=by
  rw [form₁_self hV hu,form₁_self hW hu]
  --> ⊢ (∫ (x : Space), gradSq u x) / 2 + ∫ (x : Space), V x * u x ^ 2 = ((∫ (x : Space), gradSq u x) / 2 + ∫ (x : Space), W x * u x ^ 2) + …
  simp (disch:=fun_prop) only [sub_mul,integral_sub];/-> ⊢ … = … + ((∫ (a : Space), V a * u a ^ 2) - ∫ (a : Space), W a * u a ^ 2) -/ ring
lemma hyd0 {z:ℝ} (hz:0<z) (C:Space) {u} (hu:Trial u):0 ≤ form₁ (fun x=> -z/‖x-C‖+z^2/2) u u:=by
  obtain ⟨F,h⟩:=hu.exists_approximates
  --> F : ℕ → Space → ℝ;  h : Approximates F u
  refine ge_of_tendsto' (h.tendsto_form₁ h (by fun_prop)) fun n=>?_
  --> n : ℕ  ⊢ 0 ≤ form₁ (fun x => -z / ‖x - C‖ + z ^ 2 / 2) (F n) (F n)
  rw [fadd (W:=fun x=> -z/‖x-C‖) (by fun_prop) (by fun_prop) (h.test n).trial]
  --> ⊢ 0 ≤ form₁ (fun x => -z / ‖x - C‖) (F n) (F n) + ∫ (x : Space), (-z / ‖x - C‖ + z ^ 2 / 2 - -z / ‖x - C‖) * F n x ^ 2
  have:=hydrogen_shells hz C 0 (h.test n)
  --> this : (bohrLevel z 0 * ∫ (x : Space), F n x ^ 2) - ∑ q ∈ hydrogenShells 0, (bohrLevel z 0 - bohrLevel z (q.2.2 + q.1)) * (∫ (x : Space), hydrogenState z q (x - C) * F n x) ^ 2 ≤ form₁ (fun x => -z / ‖x - C‖) (F n) (F n)
  simp [hydrogenShells,bohrLevel] at this
  --> this : -z ^ 2 / 2 * ∫ (x : Space), F n x ^ 2 ≤ form₁ (fun x => -z / ‖x - C‖) (F n) (F n)
  simp only [add_sub_cancel_left,integral_const_mul];/-> ⊢ 0 ≤ form₁ (fun x => -z / ‖x - C‖) (F n) (F n) + z ^ 2 / 2 * ∫ (a : Space), F n a ^ 2 -/ linarith
def Rk (V:Space → ℝ):=∃g:Space → ℝ,Trial g∧(∫x,g x^2) ≤ 1∧∀u,Trial u → 0 ≤ form₁ V u u+9.375*(∫x,g x*u x)^2
lemma rk0 (C:Space):Rk fun x=> -5/‖x-C‖+3.125:=by
  have sh:hydrogenShells 1={(0,0,0)}:=by decide
  have me:((0,0,0):ℕ×ℤ×ℕ)∈hydrogenShells 1:=by simp [sh]
  have z:(0:ℝ)<5:=by norm_num
  have t:Trial fun x=>hydrogenState 5 (0,0,0) (x-C):=by
    simp only [hydrogenState_zero z];/-> ⊢ Trial fun x => √(5 ^ 3 / Real.pi) * Real.exp (-5 * ‖x - C‖) -/ fun_prop (disch:=positivity)
  refine ⟨_,t,?_,fun u hu=>?_⟩
  --> ⊢ ∫ (x : Space), hydrogenState 5 (0, 0, 0) (x - C) ^ 2 ≤ 1
  · rw [integral_sub_right_eq_self (fun x=>hydrogenState 5 (0,0,0) x^2)]
    --> ⊢ ∫ (x : Space), hydrogenState 5 (0, 0, 0) x ^ 2 ∂volume ≤ 1
    simp only [sq,hydrogenState_orthonormal z me me];/-> ⊢ (if True then 1 else 0) ≤ 1 -/ simp
  --> u : Space → ℝ;  hu : Trial u
  --> ⊢ 0 ≤ form₁ (fun x => -5 / ‖x - C‖ + 3.125) u u + 9.375 * (∫ (x : Space), hydrogenState 5 (0, 0, 0) (x - C) * u x) ^ 2
  obtain ⟨F,h⟩:=hu.exists_approximates
  --> F : ℕ → Space → ℝ;  h : Approximates F u
  refine ge_of_tendsto' ((h.tendsto_form₁ h (by fun_prop)).add (((h.value.integral_mul t.weight).pow 2).const_mul _)) fun n=>?_
  --> n : ℕ
  --> ⊢ 0 ≤ form₁ (fun x => -5 / ‖x - C‖ + 3.125) (F n) (F n) + 9.375 * (∫ (x : Space), hydrogenState 5 (0, 0, 0) (x - C) * F n x) ^ 2
  rw [fadd (W:=fun x=> -5/‖x-C‖) (by fun_prop) (by fun_prop) (h.test n).trial]
  --> ⊢ 0 ≤ (form₁ (fun x => -5 / ‖x - C‖) (F n) (F n) + ∫ (x : Space), (-5 / ‖x - C‖ + 3.125 - -5 / ‖x - C‖) * F n x ^ 2) + …
  have:=hydrogen_shells z C 1 (h.test n)
  --> this : (bohrLevel 5 1 * ∫ (x : Space), F n x ^ 2) - ∑ q ∈ hydrogenShells 1, (bohrLevel 5 1 - bohrLevel 5 (q.2.2 + q.1)) * (∫ (x : Space), hydrogenState 5 q (x - C) * F n x) ^ 2 ≤ form₁ (fun x => -5 / ‖x - C‖) (F n) (F n)
  rw [sh,sum_singleton] at this
  --> this : … - (bohrLevel 5 1 - bohrLevel 5 ((0, 0, 0).2.2 + (0, 0, 0).1)) * (∫ (x : Space), hydrogenState 5 (0, 0, 0) (x - C) * F n x) ^ 2 ≤ …
  norm_num [bohrLevel] at this
  --> this : -(25 / 8 * ∫ (x : Space), F n x ^ 2) ≤ … + 75 / 8 * (∫ (x : Space), hydrogenState 5 (0, 0, 0) (x - C) * F n x) ^ 2
  simp only [add_sub_cancel_left,integral_const_mul];/-> ⊢ 0 ≤ (… + 3.125 * ∫ (a : Space), F n a ^ 2) + … -/ linarith
lemma peel0 {V W Y θ:Space → ℝ} (H:Rk V) (hV:Weight V) (hW:Weight W) (hY:Weight Y) (t:Tempered θ)
    (y:∀u,Trial u → 0 ≤ form₁ Y u u) (P:∀ᵐ x,gradSq θ x/2+Real.cos (θ x)^2*V x+Real.sin (θ x)^2*Y x ≤ W x):Rk W:=by
  obtain ⟨g,tg,n,H⟩:=H
  --> g : Space → ℝ;  tg : Trial g;  n : ∫ (x : Space), g x ^ 2 ≤ 1
  --> H : ∀ (u : Space → ℝ), Trial u → 0 ≤ form₁ V u u + 9.375 * (∫ (x : Space), g x * u x) ^ 2
  refine ⟨fun x=>g x*Real.cos (θ x),by fun_prop,le_trans (integral_mono (by fun_prop) (by fun_prop) fun x=>?_) n,fun u hu=>?_⟩
  --> x : Space  ⊢ (fun x => g x * Real.cos (θ x)) x ^ 2 ≤ g x ^ 2
  · simp only [mul_pow];/-> ⊢ g x ^ 2 * Real.cos (θ x) ^ 2 ≤ g x ^ 2 -/ exact mul_le_of_le_one_right (sq_nonneg _) (Real.cos_sq_le_one _)
  --> u : Space → ℝ;  hu : Trial u
  --> ⊢ 0 ≤ form₁ W u u + 9.375 * (∫ (x : Space), (fun x => g x * Real.cos (θ x)) x * u x) ^ 2
  let f:=fun x=>Real.cos (θ x)*u x
  let k:=fun x=>Real.sin (θ x)*u x
  have tf:Trial f:=by unfold f;/-> ⊢ Trial fun x => Real.cos (θ x) * u x -/ fun_prop
  have tk:Trial k:=by unfold k;/-> ⊢ Trial fun x => Real.sin (θ x) * u x -/ fun_prop
  have I {V u:Space → ℝ} (a:Weight V) (b:Trial u):Integrable fun x=>∑j,pd (unit j) u x*pd (unit j) u x/2+V x*(u x*u x):=by fun_prop
  have:form₁ V f f+form₁ Y k k ≤ form₁ W u u:=by
    unfold form₁
    --> ⊢ (∫ (x : Space), ∑ k, pd (unit k) f x * pd (unit k) f x / 2 + V x * (f x * f x)) + ∫ (x : Space), ∑ k_1, pd (unit k_1) k x * pd (unit k_1) k x / 2 + Y x * (k x * k x) ≤ ∫ (x : Space), ∑ k, pd (unit k) u x * pd (unit k) u x / 2 + W x * (u x * u x)
    rw [←integral_add (I hV tf) (I hY tk)]
    --> ⊢ ∫ (a : Space), ∑ j, pd (unit j) f a * pd (unit j) f a / 2 + V a * (f a * f a) + (∑ j, pd (unit j) k a * pd (unit j) k a / 2 + Y a * (k a * k a)) ≤ …
    apply integral_mono_ae ((I hV tf).add (I hY tk)) (I hW hu)
    --> ⊢ ((fun x => ∑ j, pd (unit j) f x * pd (unit j) f x / 2 + V x * (f x * f x)) + fun x => ∑ j, pd (unit j) k x * pd (unit j) k x / 2 + Y x * (k x * k x)) ≤ᵐ[volume] fun x => ∑ j, pd (unit j) u x * pd (unit j) u x / 2 + W x * (u x * u x)
    filter_upwards [P,t.ae_differentiableAt,hu.ae_differentiableAt] with x p a b
    --> x : Space;  p : gradSq θ x / 2 + Real.cos (θ x) ^ 2 * V x + Real.sin (θ x) ^ 2 * Y x ≤ W x
    --> a : DifferentiableAt ℝ θ x;  b : DifferentiableAt ℝ u x
    --> ⊢ ((fun x => ∑ j, pd (unit j) f x * pd (unit j) f x / 2 + V x * (f x * f x)) + fun x => ∑ j, pd (unit j) k x * pd (unit j) k x / 2 + Y x * (k x * k x)) x ≤ ∑ j, pd (unit j) u x * pd (unit j) u x / 2 + W x * (u x * u x)
    simp only [Pi.add_apply,f,k,pd_mul a.cos b,pd_mul a.sin b,pd_comp (Real.hasDerivAt_cos _) a,pd_comp (Real.hasDerivAt_sin _) a,gradSq,Fin.sum_univ_three] at p ⊢
    --> p : (pd (unit 0) θ x ^ 2 + pd (unit 1) θ x ^ 2 + pd (unit 2) θ x ^ 2) / 2 + Real.cos (θ x) ^ 2 * V x + Real.sin (θ x) ^ 2 * Y x ≤ W x
    --> ⊢ (long)
    linear_combination u x^2*p+((pd (unit 0) u x^2+pd (unit 1) u x^2+pd (unit 2) u x^2)+u x^2*(pd (unit 0) θ x^2+pd (unit 1) θ x^2+pd (unit 2) θ x^2))/2*Real.sin_sq_add_cos_sq (θ x)
  simp only [mul_assoc]
  --> ⊢ 0 ≤ form₁ W u u + 9.375 * (∫ (x : Space), g x * (Real.cos (θ x) * u x)) ^ 2
  change 0 ≤ _+9.375*(∫x,g x*f x)^2
  --> ⊢ 0 ≤ form₁ W u u + 9.375 * (∫ (x : Space), g x * f x) ^ 2
  linarith [H f tf,y k tk]
lemma peel1 {Z d R q z a c h:ℝ} {V} (G:Good Z d R q z a c h) (C:Space) (H:Rk V)
    (P:∀x,‖x-C‖<R → 3.125-5/(d-‖x-C‖) ≤ V x) (O:∀r,R ≤ r → 0 ≤ scr Z q r) (hz:0<z:=by norm_num) (hV:Weight V:=by fun_prop):Rk fun x=>V x+scr Z q ‖x-C‖:=by
  refine peel0 (θ:=fun x=>ang a c h (max (R-‖x-C‖) 0)) H hV (by fun_prop) (by fun_prop) (by unfold ang;fun_prop) (fun u hu=>hyd0 hz C hu) ?_
  --> ⊢ ∀ᵐ (x : Space), gradSq (fun x => ang a c h (max (R - ‖x - C‖) 0)) x / 2 + Real.cos (ang a c h (max (R - ‖x - C‖) 0)) ^ 2 * V x + Real.sin (ang a c h (max (R - ‖x - C‖) 0)) ^ 2 * (-z / ‖x - C‖ + z ^ 2 / 2) ≤ V x + scr Z q ‖x - C‖
  filter_upwards [volume.ae_ne C,measure_eq_zero_iff_ae_notMem.mp (Measure.addHaar_sphere volume C R)] with x ne ns
  --> x : Space;  ne : x ≠ C;  ns : x ∉ Metric.sphere C R
  have r0:0<‖x-C‖:=norm_pos_iff.2 (sub_ne_zero.2 ne)
  have gr (D) (e:HasDerivAt (fun r=>ang a c h (max (R-r) 0)) D ‖x-C‖):gradSq (fun x=>ang a c h (max (R-‖x-C‖) 0)) x=D^2:=by
    have df:DifferentiableAt ℝ (fun y:Space=>‖y-C‖) x:=(differentiableAt_id.sub_const C).norm ℝ (sub_ne_zero.2 ne)
    have n:∑k,(x k-C k)^2=‖x-C‖^2:=by simp [EuclideanSpace.norm_sq_eq]
    simp only [gradSq,pd_comp (f:=fun y:Space=>‖y-C‖) e df,pd_norm _ ne,mul_pow,div_pow,←mul_sum,←sum_div,n]
    --> ⊢ D ^ 2 * (‖x - C‖ ^ 2 / ‖x - C‖ ^ 2) = D ^ 2
    field_simp
  rw [mem_sphere_iff_norm] at ns
  --> ns : ¬‖x - C‖ = R
  rcases lt_or_gt_of_ne ns with l|l
  --> l : ‖x - C‖ < R
  · rw [gr (-(a+3*c*(R-‖x-C‖-h)^2)),max_eq_left (by linarith),Real.cos_sq']
    --> ⊢ (-(a + 3 * c * (R - ‖x - C‖ - h) ^ 2)) ^ 2 / 2 + (1 - Real.sin (ang a c h (R - ‖x - C‖)) ^ 2) * V x + Real.sin (ang a c h (R - ‖x - C‖)) ^ 2 * (-z / ‖x - C‖ + z ^ 2 / 2) ≤ V x + scr Z q ‖x - C‖
    · linear_combination G _ r0 l.le+Real.sin (ang a c h (R-‖x-C‖))^2*P x l
    --> ⊢ HasDerivAt (fun r => ang a c h (max (R - r) 0)) (-(a + 3 * c * (R - ‖x - C‖ - h) ^ 2)) ‖x - C‖
    have t:=(hasDerivAt_id' ‖x-C‖).const_sub R
    --> t : HasDerivAt (fun x => R - x) (-1) ‖x - C‖
    refine (((t.const_mul a).fun_add ((((t.sub_const h).fun_pow 3).add_const (h^3)).const_mul c)).congr_deriv (by norm_num;ring)).congr_of_eventuallyEq ?_
    --> ⊢ (fun r => ang a c h (max (R - r) 0)) =ᶠ[nhds ‖x - C‖] fun i => a * (R - i) + c * ((R - i - h) ^ 3 + h ^ 3)
    filter_upwards [gt_mem_nhds l] with r hr
    --> r : ℝ;  hr : r < R  ⊢ ang a c h (max (R - r) 0) = a * (R - r) + c * ((R - r - h) ^ 3 + h ^ 3)
    rw [max_eq_left (by linarith)];/-> ⊢ ang a c h (R - r) = a * (R - r) + c * ((R - r - h) ^ 3 + h ^ 3) -/ rfl
  --> l : R < ‖x - C‖
  · have e:ang a c h 0=0:=by unfold ang;ring
    rw [gr 0,max_eq_right (by linarith),e]
    --> ⊢ 0 ^ 2 / 2 + Real.cos 0 ^ 2 * V x + Real.sin 0 ^ 2 * (-z / ‖x - C‖ + z ^ 2 / 2) ≤ V x + scr Z q ‖x - C‖
    · simpa using O _ l.le
    --> ⊢ HasDerivAt (fun r => ang a c h (max (R - r) 0)) 0 ‖x - C‖
    refine (hasDerivAt_const _ (0:ℝ)).congr_of_eventuallyEq ?_
    --> ⊢ (fun r => ang a c h (max (R - r) 0)) =ᶠ[nhds ‖x - C‖] fun x => 0
    filter_upwards [lt_mem_nhds l] with r hr
    --> r : ℝ;  hr : R < r  ⊢ ang a c h (max (R - r) 0) = 0
    rw [max_eq_right (by linarith),e]
lemma dsite (a b):‖site a-site b‖=if a=b then 0 else √(∑k∈range 3,|XX a k-XX b k|^2):=by
  split_ifs with h
  --> h : a = b  ⊢ ‖site a - site b‖ = 0
  · simp [h]
  --> h : ¬a = b  ⊢ ‖site a - site b‖ = √(∑ k ∈ range 3, |XX a k - XX b k| ^ 2)
  simp [EuclideanSpace.norm_eq,site,Fin.sum_univ_three,sum_range_succ]
lemma farS (a b) (d:ℝ) (x:Space) (h:a≠b∧d^2 ≤ ∑k∈range 3,|XX a k-XX b k|^2:=by norm_num [sum_range_succ,XX]):d-‖x-site a‖ ≤ ‖x-site b‖:=by
  have:=norm_sub_le_norm_sub_add_norm_sub (site a) x (site b)
  --> this : ‖site a - site b‖ ≤ ‖site a - x‖ + ‖x - site b‖
  rw [dsite,if_neg h.1,norm_sub_rev] at this
  --> this : √(∑ k ∈ range 3, |XX a k - XX b k| ^ 2) ≤ ‖x - site a‖ + ‖x - site b‖
  linarith [Real.le_sqrt_of_sq_le h.2]
def vef (x:Space):= -5/‖x-site 0‖+scr 1 1.9788 ‖x-site 1‖+scr 2 2.3997 ‖x-site 2‖+scr 2 2.3997 ‖x-site 3‖
theorem lowerB (h:L.Facts):-49.6448 ≤ quantity:=by
  obtain ⟨h1,h2,h3,h4,h5,-⟩:=h
  --> h1 : ∀ i < 100000, cel 1 2.288 2.28 1.9788 1.409785 0.345583 58239e-6 0.818428 (2.28 * ↑i / 100000) (2.28 * ↑(i + 1) / 100000) ≤ 0
  --> h2 : ∀ i < 100000, cel 2 4.702 2.63 2.3997 2.003619 0.415410 55984e-6 0.671272 (2.63 * ↑i / 100000) (2.63 * ↑(i + 1) / 100000) ≤ 0
  --> h3 : 1 ≤ 1.9788 * sof (0.57 * 2.28) 1;  h4 : 2 ≤ 2.3997 * sof (0.57 * 2.63) 1
  --> h5 : -49.6448 + 46.875 ≤ NR - 9 * (sof 0.57 0 / 2) - (∑ a ∈ range 4, ∑ b ∈ range 4, QQ a * sof 0.57 (if a = b then 0 else √(∑ k ∈ range 3, |XX a k - XX b k| ^ 2)) * QQ b) / 2
  have g1:Good 1 2.288 2.28 1.9788 1.409785 0.345583 0.058239 0.818428:=good h1 (by norm_num [ang])
  have g2:Good 2 4.702 2.63 2.3997 2.003619 0.415410 0.055984 0.671272:=good h2 (by norm_num [ang])
  have o1 (r:ℝ) (h:2.28 ≤ r):=scr_pos h3 h
  --> o1 : ∀ (r : ℝ), 2.28 ≤ r → 0 ≤ scr 1 1.9788 r
  have o2 (r:ℝ) (h:2.63 ≤ r):=scr_pos h4 h
  --> o2 : ∀ (r : ℝ), 2.63 ≤ r → 0 ≤ scr 2 2.3997 r
  have iv {a b:ℝ} (h:a ≤ b) (p:0<a):3.125-5/a ≤  -5/b+3.125:=by
    have:5/b ≤ 5/a:=by gcongr
    linear_combination this
  have r1:=peel1 g1 (site 1) (rk0 (site 0)) (fun x l=>iv (farS 1 0 2.288 x) (by linarith)) o1
  --> r1 : Rk fun x => -5 / ‖x - site 0‖ + 3.125 + scr 1 1.9788 ‖x - site 1‖
  have r2:=peel1 g2 (site 2) r1 (fun x l=>by
    --> x : Space;  l : ‖x - site 2‖ < 2.63
    --> ⊢ 3.125 - 5 / (4.702 - ‖x - site 2‖) ≤ -5 / ‖x - site 0‖ + 3.125 + scr 1 1.9788 ‖x - site 1‖
    linarith [iv (farS 2 0 4.702 x) (by linarith),o1 ‖x-site 1‖ (by linarith [farS 2 1 5 x])]) o2
  --> r2 : Rk fun x => -5 / ‖x - site 0‖ + 3.125 + scr 1 1.9788 ‖x - site 1‖ + scr 2 2.3997 ‖x - site 2‖
  obtain ⟨g,tg,n,H⟩:=peel1 g2 (site 3) r2 (fun x l=>by
    --> x : Space;  l : ‖x - site 3‖ < 2.63
    --> ⊢ 3.125 - 5 / (4.702 - ‖x - site 3‖) ≤ -5 / ‖x - site 0‖ + 3.125 + scr 1 1.9788 ‖x - site 1‖ + scr 2 2.3997 ‖x - site 2‖
    linarith [iv (farS 3 0 4.702 x) (by linarith),o1 ‖x-site 1‖ (by linarith [farS 3 1 5 x]),o2 ‖x-site 2‖ (by linarith [farS 3 2 5.26 x])]) o2
  --> g : Space → ℝ;  tg : Trial g;  n : ∫ (x : Space), g x ^ 2 ≤ 1
  --> H : ∀ (u : Space → ℝ), Trial u → 0 ≤ form₁ (fun x => -5 / ‖x - site 0‖ + 3.125 + scr 1 1.9788 ‖x - site 1‖ + scr 2 2.3997 ‖x - site 2‖ + scr 2 2.3997 ‖x - site 3‖) u u + 9.375 * (∫ (x : Space), g x * u x) ^ 2
  have w:Weight vef:=by unfold vef;/-> ⊢ Weight fun x => -5 / ‖x - site 0‖ + scr 1 1.9788 ‖x - site 1‖ + scr 2 2.3997 ‖x - site 2‖ + scr 2 2.3997 ‖x - site 3‖ -/ fun_prop
  have reg:=regular_molecule 9 5 nuclei
  --> reg : Regular (molecule 9 5 nuclei)
  refine reg.le_groundEnergy_iff_states.2 fun ψ ⟨a,b,pa,no⟩=>?_
  --> ψ : (Fin 9 → Space) → ℝ;  x✝ : (molecule 9 5 nuclei).IsState ψ;  a : ContDiff ℝ (↑⊤) ψ
  --> b : HasCompactSupport ψ;  pa : (molecule 9 5 nuclei).Allowed ψ
  --> no : ∫ (x : Fin 9 → Space), ψ x ^ 2 = 1  ⊢ -49.6448 ≤ (molecule 9 5 nuclei).energy ψ
  have t:Test ψ:=⟨a,b⟩
  have tt:=t.trial
  --> tt : Trial ψ
  have F (s):=filling_squares (t:=range 1) (w:=fun _=>9.375) (f:=fun _=>g) (e:= -3.125) (up:=5) s (by omega) pa t w (fun _ _=>tg.rapid) (by norm_num) (fun u hu=>by
    --> s : ℕ;  u : Space → ℝ;  hu : Test u
    --> ⊢ -3.125 * ∫ (y : Space), u y ^ 2 ≤ form₁ vef u u + ∑ a ∈ range 1, 9.375 * (∫ (y : Space), g y * u y) ^ 2
    have:=H u hu.trial
    --> this : 0 ≤ form₁ (fun x => -5 / ‖x - site 0‖ + 3.125 + scr 1 1.9788 ‖x - site 1‖ + scr 2 2.3997 ‖x - site 2‖ + scr 2 2.3997 ‖x - site 3‖) u u + 9.375 * (∫ (x : Space), g x * u x) ^ 2
    rw [fadd (by fun_prop) w hu.trial] at this
    --> this : 0 ≤ (form₁ vef u u + ∫ (x : Space), (… - vef x) * u x ^ 2) + …
    have e (a b c d:ℝ):a+3.125+b+c+d-(a+b+c+d)=3.125:=by ring
    simp only [vef,e,integral_const_mul] at this
    --> this : 0 ≤ (form₁ vef u u + 3.125 * ∫ (a : Space), u a ^ 2) + 9.375 * (∫ (x : Space), g x * u x) ^ 2
    rw [sum_range_one];/-> ⊢ -3.125 * ∫ (y : Space), u y ^ 2 ≤ form₁ vef u u + 9.375 * (∫ (y : Space), g y * u y) ^ 2 -/ linarith)
  --> F : ∀ (s : ℕ), (↑(spinCount 9 5 s) * -3.125 - ∑ a ∈ range 1, 9.375 * ∫ (y : Space), g y ^ 2) * ∫ (x : Config 9), ψ x ^ 2 ≤ ∑ i with spin 5 i = s, ((∫ (x : Config 9), gradSqOf i ψ x) / 2 + ∫ (x : Config 9), vef (x i) * ψ x ^ 2)
  have A:=add_spins (F 0) (F 1)
  --> A : ((↑(spinCount 9 5 0) * -3.125 - ∑ a ∈ range 1, 9.375 * ∫ (y : Space), g y ^ 2) * ∫ (x : Config 9), ψ x ^ 2) + (↑(spinCount 9 5 1) * -3.125 - ∑ a ∈ range 1, 9.375 * ∫ (y : Space), g y ^ 2) * ∫ (x : Config 9), ψ x ^ 2 ≤ ∑ i, ((∫ (x : Config 9), gradSqOf i ψ x) / 2 + ∫ (x : Config 9), vef (x i) * ψ x ^ 2)
  rw [no,sum_add_distrib] at A
  --> A : … * 1 + … * 1 ≤ ∑ x, (∫ (x_1 : Config 9), gradSqOf x ψ x_1) / 2 + ∑ x, ∫ (x_1 : Config 9), vef (x_1 x) * ψ x_1 ^ 2
  norm_num [spinCount] at A
  --> A : (-(125 / 8) - 75 / 8 * ∫ (y : Space), g y ^ 2) + (-(25 / 2) - 75 / 8 * ∫ (y : Space), g y ^ 2) ≤ …
  have I (i:Fin 9):Integrable fun x:Config 9=>vef (x i)*ψ x^2:=by unfold vef scr;/-> ⊢ Integrable (fun x => (-5 / ‖x i - site 0‖ + (1.9788 * softCoulomb 0.57 ‖x i - site 1‖ - 1 / ‖x i - site 1‖) + (2.3997 * softCoulomb 0.57 ‖x i - site 2‖ - 2 / ‖x i - site 2‖) + (2.3997 * softCoulomb 0.57 ‖x i - site 3‖ - 2 / ‖x i - site 3‖)) * ψ x ^ 2) volume -/ fun_prop
  have wp:=reg.weight
  --> wp : Weight (molecule 9 5 nuclei).potential
  have B:∫x,((∑i,vef (x i)*ψ x^2)+(-49.6448+46.875)*ψ x^2) ≤ ∫x,(molecule 9 5 nuclei).potential x*ψ x^2:=by
    refine integral_mono_ae ((integrable_finsetSum _ fun i _=>I i).add (by fun_prop)) (by fun_prop) ?_
    --> ⊢ (fun x => …) ≤ᵐ[volume] fun x => …
    filter_upwards [ae_distinct] with x hx
    --> x : Fin 9 → Space;  hx : ∀ (i j : Fin 9), i ≠ j → x i ≠ x j
    --> ⊢ ∑ i, vef (x i) * ψ x ^ 2 + (-49.6448 + 46.875) * ψ x ^ 2 ≤ (molecule 9 5 nuclei).potential x * ψ x ^ 2
    rw [←sum_mul,←add_mul]
    --> ⊢ (∑ i, vef (x i) + (-49.6448 + 46.875)) * ψ x ^ 2 ≤ (molecule 9 5 nuclei).potential x * ψ x ^ 2
    refine mul_le_mul_of_nonneg_right ?_ (sq_nonneg _)
    --> ⊢ ∑ i, vef (x i) + (-49.6448 + 46.875) ≤ (molecule 9 5 nuclei).potential x
    have O:=((posKernel_softCoulomb (μ:=0.57) (by norm_num)).onsager x (range 4) QQ site).trans (sum_le_sum fun i _=>sum_le_sum fun j hj=>softCoulomb_le _ (norm_pos_iff.2 (sub_ne_zero.2 (hx i j (mem_Iio.1 hj).ne'))))
    --> O : ∑ i, (∑ a ∈ range 4, QQ a * softCoulomb 0.57 ‖x i - site a‖ - softCoulomb 0.57 ‖x i - x i‖ / 2) - (∑ a ∈ range 4, ∑ b ∈ range 4, QQ a * softCoulomb 0.57 ‖site a - site b‖ * QQ b) / 2 ≤ ∑ i, ∑ i_1 < i, 1 / ‖x i - x i_1‖
    have e (y):vef y=(∑a∈range 4,QQ a*softCoulomb 0.57 ‖y-site a‖)-(nuclei.map fun n=>n.1/‖y-n.2‖).sum:=by
      rw [nuc_eq,sum_nucleiOf]
      --> ⊢ vef y = … - ∑ a ∈ range 4, (ZZ a, !₂[XX a 0, XX a 1, XX a 2]).1 / ‖y - (ZZ a, !₂[XX a 0, XX a 1, XX a 2]).2‖
      change _=_-∑a∈range 4,ZZ a/‖y-site a‖
      --> ⊢ vef y = ∑ a ∈ range 4, QQ a * softCoulomb 0.57 ‖y - site a‖ - ∑ a ∈ range 4, ZZ a / ‖y - site a‖
      simp [sum_range_succ,QQ,ZZ,vef,scr];/-> ⊢ -5 / ‖y - site 0‖ + (1.9788 * softCoulomb 0.57 ‖y - site 1‖ - ‖y - site 1‖⁻¹) + (2.3997 * softCoulomb 0.57 ‖y - site 2‖ - 2 / ‖y - site 2‖) + (2.3997 * softCoulomb 0.57 ‖y - site 3‖ - 2 / ‖y - site 3‖) = 1.9788 * softCoulomb 0.57 ‖y - site 1‖ + 2.3997 * softCoulomb 0.57 ‖y - site 2‖ + 2.3997 * softCoulomb 0.57 ‖y - site 3‖ - (5 / ‖y - site 0‖ + ‖y - site 1‖⁻¹ + 2 / ‖y - site 2‖ + 2 / ‖y - site 3‖) -/ ring
    simp only [←dsite,sof_eq] at h5
    --> h5 : -49.6448 + 46.875 ≤ NR - 9 * (softCoulomb 0.57 0 / 2) - (∑ x ∈ range 4, ∑ x_1 ∈ range 4, QQ x * softCoulomb 0.57 ‖site x - site x_1‖ * QQ x_1) / 2
    simp only [molecule,coulomb,nr_eq,e,sum_sub_distrib,sub_self,norm_zero,sum_const,card_univ,Fintype.card_fin,nsmul_eq_mul,Nat.cast_ofNat] at O ⊢
    --> O : ∑ x_1, ∑ a ∈ range 4, QQ a * softCoulomb 0.57 ‖x x_1 - site a‖ - 9 * (softCoulomb 0.57 0 / 2) - … ≤ ∑ i, ∑ i_1 < i, 1 / ‖x i - x i_1‖
    --> ⊢ ∑ x_1, ∑ a ∈ range 4, QQ a * softCoulomb 0.57 ‖x x_1 - site a‖ - ∑ x_1, (List.map (fun n => n.1 / ‖x x_1 - n.2‖) nuclei).sum + (-49.6448 + 46.875) ≤ ∑ x_1, ∑ j < x_1, 1 / ‖x x_1 - x j‖ - ∑ x_1, (List.map (fun n => n.1 / ‖x x_1 - n.2‖) nuclei).sum + NR
    linarith only [O,h5]
  rw [integral_add (integrable_finsetSum _ fun i _=>I i) (by fun_prop),integral_finsetSum _ fun i _=>I i,integral_const_mul,no] at B
  --> B : (∑ i, ∫ (a : Config 9), vef (a i) * ψ a ^ 2) + (-49.6448 + 46.875) * 1 ≤ …
  rw [energy_eq wp tt]
  --> ⊢ -49.6448 ≤ ∑ i, (∫ (x : Config 9), gradSqOf i ψ x) / (2 * (molecule 9 5 nuclei).mass i) + ∫ (x : Fin 9 → Space), (molecule 9 5 nuclei).potential x * ψ x ^ 2
  simp only [show ∀i,(molecule 9 5 nuclei).mass i=1 from fun _=>rfl,mul_one]
  --> ⊢ -49.6448 ≤ ∑ x, (∫ (x_1 : Config 9), gradSqOf x ψ x_1) / 2 + …
  linarith only [A,B,n]
end
end

-- Module U
def U.Facts : Prop :=
  (∀ «p» : ℕ, «p» < (39 : ℕ) → ((0 : ℝ) < (Numerics.«ex» «p»))) ∧
  (∀ «s» : ℕ, «s» < (2 : ℕ) → (∀ «i» : ℕ, «i» < (5 : ℕ) → ((0 : ℝ) < (Numerics.«WW» «s» «i» «i»)))) ∧
  (((Numerics.«NR» + (∑ «p» ∈ Finset.range (39 : ℕ), (∑ «q» ∈ Finset.range (39 : ℕ), (((Numerics.«PP» (0 : ℕ) … (the rest restates the numerics in Lean)
section
section
open QM Numerics Finset
set_option maxHeartbeats 1500000
noncomputable def bas (p:ℕ) := gto (ex p) (.toLp 2 fun k=>ce p k) (fun k=>an p k)
theorem upperB (h:U.Facts): quantity < -30.5397 := by
  obtain ⟨h1,h2,h3,-⟩:=h
  --> h1 : ∀ p < 39, 0 < ex p;  h2 : ∀ s < 2, ∀ i < 5, 0 < WW s i i
  --> h3 : NR + ∑ p ∈ range 39, ∑ q ∈ range 39, (PP 0 p q + PP 1 p q) * (TT p q - ∑ a ∈ range 4, ZZ a * VV p q a) + (∑ p ∈ range 39, ∑ q ∈ range 39, ∑ r ∈ range 39, ∑ s ∈ range 39, ((PP 0 p q + PP 1 p q) * (PP 0 r s + PP 1 r s) - PP 0 p s * PP 0 q r - PP 1 p s * PP 1 q r) * GG p q r s) / 2 < -30.5397
  have hb:∀p<39,Trial (bas p):=fun p hp=>by have:=h1 p hp; unfold bas; /-> p : ℕ;  hp : p < 39;  this : 0 < ex p  ⊢ Trial (gto (ex p) (WithLp.toLp 2 fun k => ce p ↑k) fun k => an p ↑k) -/ fun_prop (disch:=assumption)
  have pos {p q} (hp:p<39) (hq:q<39):=add_pos (h1 p hp) (h1 q hq)
  --> pos : ∀ {p q : ℕ}, p < 39 → q < 39 → 0 < ex p + ex q
  have ho (s n) (hs:s<2) (hn:n≤5):Orbitals n (combine 39 bas (UU s)):=by
    apply orbitals_of_gramSchmidt hb SS (co s) (WW s)
    --> ⊢ ∀ p < 39, ∀ q < 39, ∫ (y : Space), bas p y * bas q y = SS p q
    · intro p hp q hq
      --> p : ℕ;  hp : p < 39;  q : ℕ;  hq : q < 39
      unfold bas
      --> ⊢ ∫ (y : Space), gto (ex p) (WithLp.toLp 2 fun k => ce p ↑k) (fun k => an p ↑k) y * gto (ex q) (WithLp.toLp 2 fun k => ce q ↑k) (fun k => an q ↑k) y = SS p q
      rw [gto_overlap (pos hp hq),Fin.prod_univ_three];/-> ⊢ qm_overlap (ex p) ((WithLp.toLp 2 fun k => ce p ↑k).ofLp 0) (an p ↑0) (ex q) ((WithLp.toLp 2 fun k => ce q ↑k).ofLp 0) (an q ↑0) * qm_overlap (ex p) ((WithLp.toLp 2 fun k => ce p ↑k).ofLp 1) (an p ↑1) (ex q) ((WithLp.toLp 2 fun k => ce q ↑k).ofLp 1) (an q ↑1) * qm_overlap (ex p) ((WithLp.toLp 2 fun k => ce p ↑k).ofLp 2) (an p ↑2) (ex q) ((WithLp.toLp 2 fun k => ce q ↑k).ofLp 2) (an q ↑2) = SS p q -/ rfl
    --> ⊢ ∀ j < n, ∀ i ≤ j, WW s i j = ∑ p ∈ range 39, co s j p * ∑ q ∈ range 39, SS p q * co s i q - ∑ k ∈ range i, WW s k j * WW s k i / WW s k k
    · intro j _ i _;/-> j : ℕ;  a✝¹ : j < n;  i : ℕ;  a✝ : i ≤ j -/ rw [WW]
    --> ⊢ ∀ (i p : ℕ), UU s i p = (co s i p - ∑ k ∈ range i, WW s k i / √(WW s k k) * UU s k p) / √(WW s i i)
    · intro i p;/-> i p : ℕ -/ rw [UU]
    --> ⊢ ∀ i < n, 0 < WW s i i
    · intro i hi;/-> i : ℕ;  hi : i < n -/ exact h2 s hs i (by omega)
  have a:=ho 0 5 (by omega) le_rfl
  --> a : Orbitals 5 (combine 39 bas (UU 0))
  have b:=ho 1 4 (by omega) (by omega)
  --> b : Orbitals 4 (combine 39 bas (UU 1))
  obtain ⟨t,pa,no⟩:=occupy_spec (N:=9) a b rfl
  --> t : Trial (occupy 9 5 (combine 39 bas (UU 0)) (combine 39 bas (UU 1)))
  --> pa : Pauli 5 (occupy 9 5 (combine 39 bas (UU 0)) (combine 39 bas (UU 1)))
  --> no : ∫ (x : Config 9), occupy 9 5 (combine 39 bas (UU 0)) (combine 39 bas (UU 1)) x ^ 2 = 1
  apply (regular_molecule 9 5 nuclei).groundEnergy_lt ((smoothable_pauli 5).admits t pa)
  --> ⊢ (molecule 9 5 nuclei).energy (occupy 9 5 (combine 39 bas (UU 0)) (combine 39 bas (UU 1))) < -30.5397 * ∫ (x : Config 9), occupy 9 5 (combine 39 bas (UU 0)) (combine 39 bas (UU 1)) x ^ 2
  rw [no,mul_one,←form_self,(elements_molecule 9 5 nuclei).density hb (P:=PP 0) (Q:=PP 1) a b rfl (fun _ _=>rfl) (fun _ _=>rfl),nr_eq]
  --> ⊢ NR + ∑ p ∈ range 39, ∑ q ∈ range 39, (PP 0 p q + PP 1 p q) * form₁ (fun y => -(List.map (fun n => n.1 / ‖y - n.2‖) nuclei).sum) (bas p) (bas q) + (∑ p ∈ range 39, ∑ q ∈ range 39, ∑ r ∈ range 39, ∑ s ∈ range 39, ((PP 0 p q + PP 1 p q) * (PP 0 r s + PP 1 r s) - PP 0 p s * PP 0 q r - PP 1 p s * PP 1 q r) * ∫ (y : Space) (z : Space), (bas p * bas q) y * (bas r * bas s) z / ‖y - z‖) / 2 < -30.5397
  refine lt_of_eq_of_lt ?_ h3
  --> ⊢ … = NR + ∑ p ∈ range 39, ∑ q ∈ range 39, (PP 0 p q + PP 1 p q) * (TT p q - ∑ a ∈ range 4, ZZ a * VV p q a) + (∑ p ∈ range 39, ∑ q ∈ range 39, ∑ r ∈ range 39, ∑ s ∈ range 39, ((PP 0 p q + PP 1 p q) * (PP 0 r s + PP 1 r s) - PP 0 p s * PP 0 q r - PP 1 p s * PP 1 q r) * GG p q r s) / 2
  refine congrArg₂ (·+·) (congrArg _ ?_) (congrArg (·/(2:ℝ)) ?_)
  --> ⊢ ∑ p ∈ range 39, ∑ q ∈ range 39, (PP 0 p q + PP 1 p q) * form₁ (fun y => -(List.map (fun n => n.1 / ‖y - n.2‖) nuclei).sum) (bas p) (bas q) = ∑ p ∈ range 39, ∑ q ∈ range 39, (PP 0 p q + PP 1 p q) * (TT p q - ∑ a ∈ range 4, ZZ a * VV p q a)
  · refine sum_congr rfl fun p hp=>sum_congr rfl fun q hq=>congrArg _ ?_
    --> p : ℕ;  hp : p ∈ range 39;  q : ℕ;  hq : q ∈ range 39  ⊢ … = TT p q - ∑ a ∈ range 4, ZZ a * VV p q a
    rw [mem_range] at hp hq
    --> hp : p < 39;  hq : q < 39
    have tp:=hb p hp
    --> tp : Trial (bas p)
    have tq:=hb q hq
    --> tq : Trial (bas q)
    simp only [nuc_eq,sum_nucleiOf]
    --> ⊢ form₁ (fun y => -∑ x ∈ range 4, ZZ x / ‖y - !₂[XX x 0, XX x 1, XX x 2]‖) (bas p) (bas q) = …
    rw [form₁_eq (by fun_prop) tp tq,sub_eq_add_neg]
    --> ⊢ ∑ k, (∫ (x : Space), pd (unit k) (bas p) x * pd (unit k) (bas q) x) / 2 + ∫ (x : Space), (-∑ x_1 ∈ range 4, ZZ x_1 / ‖x - !₂[XX x_1 0, XX x_1 1, XX x_1 2]‖) * (bas p x * bas q x) = TT p q + -∑ a ∈ range 4, ZZ a * VV p q a
    refine congrArg₂ (·+·) ?_ ?_
    --> ⊢ ∑ k, (∫ (x : Space), pd (unit k) (bas p) x * pd (unit k) (bas q) x) / 2 = TT p q
    · simp only [bas,gto_slopes (pos hp hq),Fin.sum_univ_three,Fin.prod_univ_three];rfl
    --> ⊢ … = -∑ a ∈ range 4, ZZ a * VV p q a
    simp only [neg_mul,integral_neg,sum_mul]
    --> ⊢ -∫ (a : Space), ∑ i ∈ range 4, ZZ i / ‖a - !₂[XX i 0, XX i 1, XX i 2]‖ * (bas p a * bas q a) = -∑ a ∈ range 4, ZZ a * VV p q a
    rw [integral_finsetSum _ (by intros;/-> a✝ : i✝ ∈ range 4  ⊢ Integrable (fun a => ZZ i✝ / ‖a - !₂[XX i✝ 0, XX i✝ 1, XX i✝ 2]‖ * (bas p a * bas q a)) volume -/ fun_prop)]
    --> ⊢ -∑ i ∈ range 4, ∫ (a : Space), … = -∑ a ∈ range 4, ZZ a * VV p q a
    refine congrArg _ (sum_congr rfl fun c _=>?_)
    --> c : ℕ;  x✝ : c ∈ range 4
    --> ⊢ ∫ (a : Space), ZZ c / ‖a - !₂[XX c 0, XX c 1, XX c 2]‖ * (bas p a * bas q a) = ZZ c * VV p q c
    have:∫x,1/‖x-site c‖*(bas p x*bas q x)=VV p q c:=by
      simp only [bas,gto_coulomb (pos hp hq),hermiteCoulomb_eq];rfl
    rw [←this,←integral_const_mul]
    --> ⊢ … = ∫ (a : Space), ZZ c * (1 / ‖a - site c‖ * (bas p a * bas q a))
    congr 1;ext x;unfold site;/-> x : Space  ⊢ ZZ c / ‖x - !₂[XX c 0, XX c 1, XX c 2]‖ * (bas p x * bas q x) = ZZ c * (1 / ‖x - !₂[XX c 0, XX c 1, XX c 2]‖ * (bas p x * bas q x)) -/ ring
  --> ⊢ ∑ p ∈ range 39, … = ∑ p ∈ range 39, …
  · refine sum_congr rfl fun p hp=>sum_congr rfl fun q hq=>sum_congr rfl fun r hr=>sum_congr rfl fun s hs=>congrArg _ ?_
    --> p : ℕ;  hp : p ∈ range 39;  q : ℕ;  hq : q ∈ range 39;  r : ℕ;  hr : r ∈ range 39;  s : ℕ
    --> hs : s ∈ range 39
    --> ⊢ ∫ (y : Space) (z : Space), (bas p * bas q) y * (bas r * bas s) z / ‖y - z‖ = GG p q r s
    rw [mem_range] at hp hq hr hs
    --> hp : p < 39;  hq : q < 39;  hr : r < 39;  hs : s < 39
    simp only [bas,Pi.mul_apply,gto_repulsion (pos hp hq) (pos hr hs),hermiteCoulomb_eq];rfl
end
end

-- Module Main
theorem Facts.L (h : _root_.Facts) : L.Facts :=
  ⟨h.1, h.2.1, h.2.2.1, h.2.2.2.1, h.2.2.2.2.1, trivial⟩
theorem Facts.U (h : _root_.Facts) : U.Facts :=
  ⟨h.2.2.2.2.2.1, h.2.2.2.2.2.2.1, h.2.2.2.2.2.2.2.1, trivial⟩
section
theorem main : Facts → Claim (-49.6448) ∧ ¬Claim (-30.5397) :=
  fun h => ⟨lowerB h.L, not_le.2 (upperB h.U)⟩
end
```
